# BeLi₂H⁺: pole strength: bounds proved in Lean

## Problem

I want rigorous lower and upper bounds on the pole strength for removing an electron from the cluster BeLi₂H⁺ with every distance scaled by about 0.75. That is the squared norm of the Dyson spin orbital, so it lies between 0 and 1. The initial state is the lowest with total spin 0 and a wave function that is even under (x, y, z) → (x, -y, z) and even under (x, y, z) → (-x, y, z). The final state has one electron fewer, and is the lowest with total spin 1/2 and a wave function that is even under (x, y, z) → (x, -y, z) and even under (x, y, z) → (-x, y, z). The Hamiltonian is the nonrelativistic Coulomb one, with fixed point nuclei, and the energy includes their repulsion. The Lean file below gives their positions in bohr.

## Result

The exact value is between 0 and 1.000000000000000000000000000000000000000000000000000000000000000000000000000000….

## The claim in Lean 4

```lean
import Mathlib

open MeasureTheory

abbrev Space := EuclideanSpace ℝ (Fin 3)

/-- `N` quantum particles: their masses, their potential energy, and a condition on their wave function. -/
structure Particles (N : ℕ) where
  mass : Fin N → ℝ
  potential : (Fin N → Space) → ℝ
  Allowed : ((Fin N → Space) → ℝ) → Prop

def Particles.IsState {N : ℕ} (S : Particles N) (ψ : (Fin N → Space) → ℝ) : Prop :=
  ContDiff ℝ (⊤ : ℕ∞) ψ ∧ HasCompactSupport ψ ∧ S.Allowed ψ ∧ ∫ x, ψ x ^ 2 = 1

noncomputable def kinetic {N : ℕ} (mass : Fin N → ℝ) (ψ : (Fin N → Space) → ℝ)
    (x : Fin N → Space) : ℝ :=
  ∑ i, ∑ k, fderiv ℝ ψ x (Pi.single i (EuclideanSpace.single k 1)) ^ 2 / (2 * mass i)

noncomputable def Particles.energy {N : ℕ} (S : Particles N) (ψ : (Fin N → Space) → ℝ) : ℝ :=
  ∫ x, (kinetic S.mass ψ x + S.potential x * ψ x ^ 2)

noncomputable def Particles.groundEnergy {N : ℕ} (S : Particles N) : ℝ :=
  sInf (S.energy '' {ψ | S.IsState ψ})

/-- The Pauli principle for electrons, of which the first `up` have spin up and the rest spin down. -/
def Pauli {N : ℕ} (up : ℕ) (ψ : (Fin N → Space) → ℝ) : Prop :=
  ∀ i j : Fin N, i ≠ j → (i.val < up ↔ j.val < up) → ∀ x, ψ (x ∘ Equiv.swap i j) = -ψ x

/-- The Coulomb energy of electrons at `x`, among nuclei given as (charge, position). -/
noncomputable def coulomb {N : ℕ} (nuclei : List (ℝ × Space)) (x : Fin N → Space) : ℝ :=
  ∑ i, ((∑ j ∈ Finset.Iio i, 1 / ‖x i - x j‖) - (nuclei.map fun n => n.1 / ‖x i - n.2‖).sum)

/-- The Coulomb repulsion of the nuclei, with each pair counted once. -/
noncomputable def nuclearRepulsion : List (ℝ × Space) → ℝ
  | [] => 0
  | n :: rest => (rest.map fun m => n.1 * m.1 / ‖n.2 - m.2‖).sum + nuclearRepulsion rest

/-- `N` electrons, `up` of them with spin up, among fixed nuclei. -/
noncomputable def molecule (N up : ℕ) (nuclei : List (ℝ × Space)) : Particles N where
  mass _ := 1
  potential x := coulomb nuclei x + nuclearRepulsion nuclei
  Allowed := Pauli up

/-- The same particles, with a further condition on their wave function. -/
def Particles.restrict {N : ℕ} (S : Particles N) (P : ((Fin N → Space) → ℝ) → Prop) : Particles N :=
  { S with Allowed := fun ψ => S.Allowed ψ ∧ P ψ }

/-- The same particles, with `V` added to their potential energy. -/
def Particles.perturb {N : ℕ} (S : Particles N) (V : (Fin N → Space) → ℝ) : Particles N :=
  { S with potential := fun x => S.potential x + V x }

/-- The energy levels, by the min-max principle. They are counted from 0, with multiplicity. -/
noncomputable def Particles.level {N : ℕ} (S : Particles N) (k : ℕ) : ℝ :=
  sInf {E | ∃ ψ : Fin (k + 1) → (Fin N → Space) → ℝ, ∀ c : Fin (k + 1) → ℝ, ∑ a, c a ^ 2 = 1 →
    S.IsState (∑ a, c a • ψ a) ∧ S.energy (∑ a, c a • ψ a) ≤ E}

noncomputable def mean {N : ℕ} (f ψ : (Fin N → Space) → ℝ) : ℝ :=
  ∫ x, f x * ψ x ^ 2

/-- The value of `A` in the ground state, or its least value if there are several: the lower limit of
`A ψ` as the energy of `ψ` tends to the lowest. -/
noncomputable def Particles.groundValue {N : ℕ} (S : Particles N) (A : ((Fin N → Space) → ℝ) → ℝ) : ℝ :=
  sSup {a | ∃ ε > 0, ∀ ψ, S.IsState ψ → S.energy ψ ≤ S.groundEnergy + ε → a ≤ A ψ}

/-- Fock's condition that the spin can't be raised. With `Pauli up`, it makes the total spin exactly `up - N / 2`. -/
def PureSpin {N : ℕ} (up : ℕ) (ψ : (Fin N → Space) → ℝ) : Prop :=
  ∀ j : Fin N, up ≤ j.val → ∀ x, ψ x = ∑ i : Fin N with i.val < up, ψ (x ∘ Equiv.swap i j)

/-- Applying `g` to all the positions at once multiplies `ψ` by `s`. -/
def HasSign {N : ℕ} (g : Space → Space) (s : ℝ) (ψ : (Fin N → Space) → ℝ) : Prop :=
  ∀ x, ψ (g ∘ x) = s * ψ x

/-- The value of `A` between the lowest states of `S` and `T`: the lower limit of `A ψ φ` as the
energies of `ψ` and `φ` tend to the lowest. -/
noncomputable def transitionValue {N M : ℕ} (S : Particles N) (T : Particles M)
    (A : ((Fin N → Space) → ℝ) → ((Fin M → Space) → ℝ) → ℝ) : ℝ :=
  sSup {a | ∃ ε > 0, ∀ ψ φ, S.IsState ψ → T.IsState φ →
    S.energy ψ ≤ S.groundEnergy + ε → T.energy φ ≤ T.groundEnergy + ε → a ≤ A ψ φ}

noncomputable def nuclei : List (ℝ × Space) :=
  [(4, !₂[0, 0, 1.432]), (3, !₂[0, -2.204, -1.508]), (3, !₂[0, 2.204, -1.508]),
   (1, !₂[0, 0, 3.321])]

noncomputable def before : Particles 10 :=
  (molecule 10 5 nuclei).restrict fun ψ =>
    PureSpin 5 ψ ∧
    HasSign (fun r => !₂[r 0, -r 1, r 2]) 1 ψ ∧
    HasSign (fun r => !₂[-r 0, r 1, r 2]) 1 ψ

noncomputable def after : Particles 9 :=
  (molecule 9 5 nuclei).restrict fun ψ =>
    PureSpin 5 ψ ∧
    HasSign (fun r => !₂[r 0, -r 1, r 2]) 1 ψ ∧
    HasSign (fun r => !₂[-r 0, r 1, r 2]) 1 ψ

noncomputable def quantity : ℝ :=
  transitionValue before after fun ψ φ =>
    5 * ∫ r : Space, (∫ x, φ x * ψ (Fin.snoc x r)) ^ 2

def Claim (bound : ℝ) : Prop :=
  bound ≤ quantity
```

No numerical facts are assumed, so `Facts` below is just `True`.

## Proof

Comments that start with `-->` or `/->` are Lean's own output: what is new in the first goal and its hypotheses before the next tactic, apart from very long entries. In them, … is a subterm that hasn't changed since that goal or hypothesis was last shown.

```lean
-- Left out here: 733 repetitive declarations (Config, unit, unitOf, …, add_spins).
section
open QM
lemma sy {ψ : Config 10 → ℝ} (P : Pauli 5 ψ) (g) (i : Fin 10) (h : ¬ i.val<5) : rdm₁ ψ i g g = rdm₁ ψ 9 g g := by
  by_cases e : i=9
  --> e : i = 9
  · rw [e]
  --> e : ¬i = 9
  have p := P i 9 e (by simp [h])
  --> p : ∀ (x : Fin 10 → Space), ψ (x ∘ ⇑(Equiv.swap i 9)) = -ψ x
  have m := (volume_measurePreserving_piCongrLeft (fun _ : Fin 10 => Space) (Equiv.swap i 9)).symm
  --> m : MeasurePreserving (⇑(MeasurableEquiv.piCongrLeft (fun x => Space) (Equiv.swap i 9)).symm) volume volume
  unfold rdm₁
  --> ⊢ ∫ (x : Config 10), g (x i) * ψ x * ∫ (y : Space), g y * ψ (Function.update x i y) = ∫ (x : Config 10), g (x 9) * ψ x * ∫ (y : Space), g y * ψ (Function.update x 9 y)
  rw [← m.integral_comp']
  --> ⊢ ∫ (x : Fin 10 → Space), g ((MeasurableEquiv.piCongrLeft (fun x => Space) (Equiv.swap i 9)).symm x i) * ψ ((MeasurableEquiv.piCongrLeft (fun x => Space) (Equiv.swap i 9)).symm x) * ∫ (y : Space), g y * ψ (Function.update ((MeasurableEquiv.piCongrLeft (fun x => Space) (Equiv.swap i 9)).symm x) i y) = …
  congr 1; funext x
  --> x : Fin 10 → Space
  --> ⊢ g ((MeasurableEquiv.piCongrLeft (fun x => Space) (Equiv.swap i 9)).symm x i) * ψ ((MeasurableEquiv.piCongrLeft (fun x => Space) (Equiv.swap i 9)).symm x) * ∫ (y : Space), g y * ψ (Function.update ((MeasurableEquiv.piCongrLeft (fun x => Space) (Equiv.swap i 9)).symm x) i y) = g (x 9) * ψ x * ∫ (y : Space), g y * ψ (Function.update x 9 y)
  change g (x (Equiv.swap i 9 i)) * ψ (x ∘ Equiv.swap i 9) * (∫ y, g y * ψ (Function.update (x ∘ Equiv.swap i 9) i y)) = _
  --> ⊢ g (x ((Equiv.swap i 9) i)) * ψ (x ∘ ⇑(Equiv.swap i 9)) * ∫ (y : Space), g y * ψ (Function.update (x ∘ ⇑(Equiv.swap i 9)) i y) = …
  have u (y) : Function.update (x ∘ Equiv.swap i 9) i y = Function.update x 9 y ∘ Equiv.swap i 9 := by
    rw [Function.update_comp_equiv]; /-> ⊢ … = Function.update (x ∘ ⇑(Equiv.swap i 9)) ((Equiv.symm (Equiv.swap i 9)) 9) y -/ simp
  simp only [u,p,mul_neg,integral_neg,neg_mul,neg_neg,Equiv.swap_apply_left]
lemma bd {ψ φ} (a : before.IsState ψ) (b : after.IsState φ) : 5 * ∫ r : Space, (∫ x, φ x * ψ (Fin.snoc x r))^2 ≤ 1 := by
  have t : Test ψ := ⟨a.1,a.2.1⟩
  have u : Test φ := ⟨b.1,b.2.1⟩
  have T : Rapid ψ := by fun_prop
  have U : Rapid φ := by fun_prop
  let g := fun r : Space => ∫ x, φ x * ψ (Fin.snoc x r)
  have c : Continuous fun p : Config 9 × Space => φ p.1 * ψ (Fin.snoc p.1 p.2) :=
    (b.1.continuous.comp continuous_fst).mul (a.1.continuous.comp (by fun_prop))
  have G : Rapid g := by
    refine ⟨c.stronglyMeasurable.integral_prod_left'.measurable,fun n => ?_⟩
    --> n : ℕ  ⊢ ∃ C, ∀ (x : Space), (1 + ‖x‖) ^ n * |g x| ≤ C
    obtain ⟨C,h⟩ := T.decay n
    --> C : ℝ;  h : ∀ (x : Fin 10 → Space), (1 + ‖x‖) ^ n * |ψ x| ≤ C
    refine ⟨∫ x, |φ x| * C,fun r => ?_⟩
    --> r : Space  ⊢ (1 + ‖r‖) ^ n * |g r| ≤ ∫ (x : Fin 9 → Space), |φ x| * C
    have I : Integrable φ := by fun_prop
    refine (mul_le_mul_of_nonneg_left abs_integral_le_integral_abs (by positivity)).trans ?_
    --> ⊢ (1 + ‖r‖) ^ n * ∫ (a : Fin 9 → Space), |φ a * ψ (Fin.snoc a r)| ≤ ∫ (x : Fin 9 → Space), |φ x| * C
    rw [← integral_const_mul]
    --> ⊢ ∫ (a : Fin 9 → Space), (1 + ‖r‖) ^ n * |φ a * ψ (Fin.snoc a r)| ≤ ∫ (x : Fin 9 → Space), |φ x| * C
    refine integral_mono_of_nonneg (.of_forall fun x => by positivity) (I.abs.mul_const C) (.of_forall fun x => ?_)
    --> x : Fin 9 → Space  ⊢ (fun a => (1 + ‖r‖) ^ n * |φ a * ψ (Fin.snoc a r)|) x ≤ (fun x => |φ x| * C) x
    have l := norm_le_pi_norm (Fin.snoc x ‹Space› : Config 10) (Fin.last 9)
    --> l : ‖Fin.snoc x r (Fin.last 9)‖ ≤ ‖Fin.snoc x r‖
    rw [Fin.snoc_last] at l
    --> l : ‖r‖ ≤ ‖Fin.snoc x r‖
    dsimp only
    --> ⊢ (1 + ‖r‖) ^ n * |φ x * ψ (Fin.snoc x r)| ≤ |φ x| * C
    rw [abs_mul,mul_left_comm]
    --> ⊢ |φ x| * ((1 + ‖r‖) ^ n * |ψ (Fin.snoc x r)|) ≤ |φ x| * C
    gcongr
    --> ⊢ (1 + ‖r‖) ^ n * |ψ (Fin.snoc x r)| ≤ C
    refine le_trans ?_ (h (Fin.snoc x ‹Space›))
    --> ⊢ (1 + ‖r‖) ^ n * |ψ (Fin.snoc x r)| ≤ (1 + ‖Fin.snoc x r‖) ^ n * |ψ (Fin.snoc x r)|
    gcongr
  have W : Weight g := by clear_value g; fun_prop
  have R := T.reduce W (Fin.last 9)
  --> R : Rapid (reduce (Fin.last 9) g ψ)
  have e : ∫ x, φ x * reduce (Fin.last 9) g ψ x = ∫ r, g r^2 := by
    simp only [reduce,Fin.insertNth_last',← integral_const_mul]
    --> ⊢ ∫ (x : Fin 9 → Space) (a : Space), φ x * (g a * ψ (Fin.snoc x a)) = ∫ (r : Space), g r ^ 2
    rw [integral_integral_swap]
    --> ⊢ ∫ (y : Space) (x : Fin 9 → Space), φ x * (g y * ψ (Fin.snoc x y)) = ∫ (r : Space), g r ^ 2
    · simp only [mul_left_comm (φ _),integral_const_mul,sq]; /-> ⊢ ∫ (y : Space), g y * ∫ (a : Fin 9 → Space), φ a * ψ (Fin.snoc a y) = ∫ (r : Space), g r * g r -/ rfl
    --> ⊢ Integrable (Function.uncurry fun x a => φ x * (g a * ψ (Fin.snoc x a))) (volume.prod volume)
    obtain ⟨C,h⟩ := T.decay 0
    --> C : ℝ;  h : ∀ (x : Fin 10 → Space), (1 + ‖x‖) ^ 0 * |ψ x| ≤ C
    have I : Integrable φ := by fun_prop
    have J : Integrable g := by clear_value g; fun_prop
    simp only [← mul_assoc]
    --> ⊢ Integrable (Function.uncurry fun x a => φ x * g a * ψ (Fin.snoc x a)) (volume.prod volume)
    exact (I.mul_prod J).mul_bdd (c:=C) (a.1.continuous.comp (by fun_prop)).aestronglyMeasurable (.of_forall fun p => by simpa using h _)
  change 5 * ∫ r, g r^2 ≤ 1
  clear_value g
  have L {f : Config 9 → ℝ} (h : Rapid f) : MemLp f 2 volume :=
    (memLp_two_iff_integrable_sq h.1.aestronglyMeasurable).2 (by fun_prop)
  have k := cauchy_schwarz (L U) (L R)
  --> k : (∫ (x : Config 9), φ x * reduce (Fin.last 9) g ψ x) ^ 2 ≤ (∫ (x : Config 9), φ x ^ 2) * ∫ (x : Config 9), reduce (Fin.last 9) g ψ x ^ 2
  have r := rdm₁_eq_reduce T W W (Fin.last 9)
  --> r : rdm₁ ψ (Fin.last 9) g g = ∫ (z : Config 9), reduce (Fin.last 9) g ψ z * reduce (Fin.last 9) g ψ z
  simp only [← sq] at r
  --> r : rdm₁ ψ (Fin.last 9) g g = ∫ (z : Config 9), reduce (Fin.last 9) g ψ z ^ 2
  rw [e,b.2.2.2,← r] at k
  --> k : (∫ (r : Space), g r ^ 2) ^ 2 ≤ 1 * rdm₁ ψ (Fin.last 9) g g
  have P : Pauli 5 ψ := a.2.2.1.1
  have s := spinRdm₁_le 1 P T G
  --> s : spinRdm₁ 5 ψ 1 g g ≤ (∫ (y : Space), g y ^ 2) * ∫ (x : Config 10), ψ x ^ 2
  rw [a.2.2.2,spinRdm₁,Finset.sum_congr rfl (fun i h => sy P g i (by simpa [spin] using h)),Finset.sum_const,card_spin (by norm_num)] at s
  --> s : spinCount 10 5 1 • rdm₁ ψ 9 g g ≤ (∫ (y : Space), g y ^ 2) * 1
  norm_num [spinCount] at s
  --> s : 5 * rdm₁ ψ 9 g g ≤ ∫ (y : Space), g y ^ 2
  change _ ≤ 1 * rdm₁ ψ 9 g g at k
  --> k : (∫ (r : Space), g r ^ 2) ^ 2 ≤ 1 * rdm₁ ψ 9 g g
  nlinarith
lemma both : 0 ≤ quantity ∧ quantity ≤ 1 := by
  have K (S : Set ℝ) (z : 0 ∈ S) (h : ∀ a ∈ S, 1<a → ∀ b, b ∈ S) : 0 ≤ sSup S ∧ sSup S ≤ 1 := by
    refine ⟨Real.sSup_nonneg' ⟨0,z,le_rfl⟩,?_⟩
    --> ⊢ sSup S ≤ 1
    by_cases! q : ∀ a ∈ S, a ≤ 1
    --> q : ∀ a ∈ S, a ≤ 1
    · exact csSup_le ⟨0,z⟩ q
    --> q : ∃ a ∈ S, 1 < a
    obtain ⟨a,b,c⟩ := q
    --> a : ℝ;  b : a ∈ S;  c : 1 < a
    simp [Set.eq_univ_of_forall (h a b c)]
  apply K
  --> ⊢ 0 ∈ {a | ∃ ε > 0, ∀ (ψ : (Fin 10 → Space) → ℝ) (φ : (Fin 9 → Space) → ℝ), before.IsState ψ → after.IsState φ → before.energy ψ ≤ before.groundEnergy + ε → after.energy φ ≤ after.groundEnergy + ε → a ≤ (fun ψ φ => 5 * ∫ (r : Space), (∫ (x : Fin 9 → Space), φ x * ψ (Fin.snoc x r)) ^ 2) ψ φ}
  · exact ⟨1,one_pos,by intros; /-> ψ✝ : (Fin 10 → Space) → ℝ;  φ✝ : (Fin 9 → Space) → ℝ;  a✝³ : before.IsState ψ✝;  a✝² : after.IsState φ✝;  a✝¹ : before.energy ψ✝ ≤ before.groundEnergy + 1;  a✝ : after.energy φ✝ ≤ after.groundEnergy + 1  ⊢ 0 ≤ (fun ψ φ => 5 * ∫ (r : Space), (∫ (x : Fin 9 → Space), φ x * ψ (Fin.snoc x r)) ^ 2) ψ✝ φ✝ -/ positivity⟩
  rintro a ⟨e,p,h⟩ l b
  --> a e : ℝ;  p : e > 0
  --> h : ∀ (ψ : (Fin 10 → Space) → ℝ) (φ : (Fin 9 → Space) → ℝ), before.IsState ψ → after.IsState φ → before.energy ψ ≤ before.groundEnergy + e → after.energy φ ≤ after.groundEnergy + e → a ≤ (fun ψ φ => 5 * ∫ (r : Space), (∫ (x : Fin 9 → Space), φ x * ψ (Fin.snoc x r)) ^ 2) ψ φ
  --> l : 1 < a;  b : ℝ
  --> ⊢ b ∈ {a | ∃ ε > 0, ∀ (ψ : (Fin 10 → Space) → ℝ) (φ : (Fin 9 → Space) → ℝ), before.IsState ψ → after.IsState φ → before.energy ψ ≤ before.groundEnergy + ε → after.energy φ ≤ after.groundEnergy + ε → a ≤ (fun ψ φ => 5 * ∫ (r : Space), (∫ (x : Fin 9 → Space), φ x * ψ (Fin.snoc x r)) ^ 2) ψ φ}
  exact ⟨e,p,fun ψ φ s t u v => absurd ((h ψ φ s t u v).trans (bd s t)) l.not_ge⟩
theorem main : Facts → Claim (0) ∧ ¬Claim (1.00000000000000000000000000000000000000000000000000000000000000000000000000000000000000000000000000000000000000000000000000000000000000000000000000000000000000000000000000000000000000000000000000000001) :=
  fun _ => ⟨both.1,not_le.2 (both.2.trans_lt (by norm_num))⟩
end
```
